# HeN²⁺: fourth level: bounds proved in Lean

## Problem

I want rigorous lower and upper bounds on the fourth lowest energy level, in hartree, of HeN²⁺ with its nuclei 1.8 bohr apart, among states with the symmetry ⁴Σ⁺ (total spin 3/2, orbital angular momentum 0 about the axis, even under reflection in a plane that contains the axis). Each multiplet counts as one level. The Hamiltonian is the nonrelativistic Coulomb one, with fixed point nuclei, and the energy includes their repulsion. The Lean file below gives their positions in bohr.

## Result

The exact value is between -175.308 and 7.7781.

## The claim in Lean 4

```lean
import Mathlib

open MeasureTheory

abbrev Space := EuclideanSpace ℝ (Fin 3)

/-- `N` quantum particles: their masses, their potential energy, and a condition on their wave function. -/
structure Particles (N : ℕ) where
  mass : Fin N → ℝ
  potential : (Fin N → Space) → ℝ
  Allowed : ((Fin N → Space) → ℝ) → Prop

def Particles.IsState {N : ℕ} (S : Particles N) (ψ : (Fin N → Space) → ℝ) : Prop :=
  ContDiff ℝ (⊤ : ℕ∞) ψ ∧ HasCompactSupport ψ ∧ S.Allowed ψ ∧ ∫ x, ψ x ^ 2 = 1

noncomputable def kinetic {N : ℕ} (mass : Fin N → ℝ) (ψ : (Fin N → Space) → ℝ)
    (x : Fin N → Space) : ℝ :=
  ∑ i, ∑ k, fderiv ℝ ψ x (Pi.single i (EuclideanSpace.single k 1)) ^ 2 / (2 * mass i)

noncomputable def Particles.energy {N : ℕ} (S : Particles N) (ψ : (Fin N → Space) → ℝ) : ℝ :=
  ∫ x, (kinetic S.mass ψ x + S.potential x * ψ x ^ 2)

noncomputable def Particles.groundEnergy {N : ℕ} (S : Particles N) : ℝ :=
  sInf (S.energy '' {ψ | S.IsState ψ})

/-- The Pauli principle for electrons, of which the first `up` have spin up and the rest spin down. -/
def Pauli {N : ℕ} (up : ℕ) (ψ : (Fin N → Space) → ℝ) : Prop :=
  ∀ i j : Fin N, i ≠ j → (i.val < up ↔ j.val < up) → ∀ x, ψ (x ∘ Equiv.swap i j) = -ψ x

/-- The Coulomb energy of electrons at `x`, among nuclei given as (charge, position). -/
noncomputable def coulomb {N : ℕ} (nuclei : List (ℝ × Space)) (x : Fin N → Space) : ℝ :=
  ∑ i, ((∑ j ∈ Finset.Iio i, 1 / ‖x i - x j‖) - (nuclei.map fun n => n.1 / ‖x i - n.2‖).sum)

/-- The Coulomb repulsion of the nuclei, with each pair counted once. -/
noncomputable def nuclearRepulsion : List (ℝ × Space) → ℝ
  | [] => 0
  | n :: rest => (rest.map fun m => n.1 * m.1 / ‖n.2 - m.2‖).sum + nuclearRepulsion rest

/-- `N` electrons, `up` of them with spin up, among fixed nuclei. -/
noncomputable def molecule (N up : ℕ) (nuclei : List (ℝ × Space)) : Particles N where
  mass _ := 1
  potential x := coulomb nuclei x + nuclearRepulsion nuclei
  Allowed := Pauli up

/-- The same particles, with a further condition on their wave function. -/
def Particles.restrict {N : ℕ} (S : Particles N) (P : ((Fin N → Space) → ℝ) → Prop) : Particles N :=
  { S with Allowed := fun ψ => S.Allowed ψ ∧ P ψ }

/-- The same particles, with `V` added to their potential energy. -/
def Particles.perturb {N : ℕ} (S : Particles N) (V : (Fin N → Space) → ℝ) : Particles N :=
  { S with potential := fun x => S.potential x + V x }

/-- The energy levels, by the min-max principle. They are counted from 0, with multiplicity. -/
noncomputable def Particles.level {N : ℕ} (S : Particles N) (k : ℕ) : ℝ :=
  sInf {E | ∃ ψ : Fin (k + 1) → (Fin N → Space) → ℝ, ∀ c : Fin (k + 1) → ℝ, ∑ a, c a ^ 2 = 1 →
    S.IsState (∑ a, c a • ψ a) ∧ S.energy (∑ a, c a • ψ a) ≤ E}

noncomputable def mean {N : ℕ} (f ψ : (Fin N → Space) → ℝ) : ℝ :=
  ∫ x, f x * ψ x ^ 2

/-- The value of `A` in the ground state, or its least value if there are several: the lower limit of
`A ψ` as the energy of `ψ` tends to the lowest. -/
noncomputable def Particles.groundValue {N : ℕ} (S : Particles N) (A : ((Fin N → Space) → ℝ) → ℝ) : ℝ :=
  sSup {a | ∃ ε > 0, ∀ ψ, S.IsState ψ → S.energy ψ ≤ S.groundEnergy + ε → a ≤ A ψ}

/-- Fock's condition that the spin can't be raised. With `Pauli up`, it makes the total spin exactly `up - N / 2`. -/
def PureSpin {N : ℕ} (up : ℕ) (ψ : (Fin N → Space) → ℝ) : Prop :=
  ∀ j : Fin N, up ≤ j.val → ∀ x, ψ x = ∑ i : Fin N with i.val < up, ψ (x ∘ Equiv.swap i j)

/-- Applying `g` to all the positions at once multiplies `ψ` by `s`. -/
def HasSign {N : ℕ} (g : Space → Space) (s : ℝ) (ψ : (Fin N → Space) → ℝ) : Prop :=
  ∀ x, ψ (g ∘ x) = s * ψ x

noncomputable def rotateAboutZ (θ : ℝ) (r : Space) : Space :=
  !₂[Real.cos θ * r 0 - Real.sin θ * r 1, Real.sin θ * r 0 + Real.cos θ * r 1, r 2]

/-- `ψ` combines only the total orbital angular momenta `m` and `-m` about the z axis. -/
def HasAxialMomentum {N : ℕ} (m : ℕ) (ψ : (Fin N → Space) → ℝ) : Prop :=
  ∀ θ x, ψ (rotateAboutZ θ ∘ x) + ψ (rotateAboutZ (-θ) ∘ x) = 2 * Real.cos (m * θ) * ψ x

noncomputable def nuclei : List (ℝ × Space) :=
  [(7, !₂[0, 0, -0.4]), (2, !₂[0, 0, 1.4])]

noncomputable def states : Particles 7 :=
  (molecule 7 5 nuclei).restrict fun ψ =>
    PureSpin 5 ψ ∧
    HasAxialMomentum 0 ψ ∧
    HasSign (fun r => !₂[r 0, -r 1, r 2]) 1 ψ

noncomputable def quantity : ℝ :=
  states.level 3

def Claim (bound : ℝ) : Prop :=
  bound ≤ quantity
```

## Numerical facts

These assertions were checked in ball arithmetic. The proof assumes them, as the proposition `Facts` about exact real numbers, with their definitions in the namespace `Numerics`. A body of `...` stands for an array in the certificate.

```python
def g(z:Real,k:Real,s:Real)->Real:
    return z/(1+k*s**2)
def e(z:Real,k:Real,i:Nat)->Real:
    a=real(i)/1000
    return (k*(a+0.001)/(1+k*a**2) if i<4000 else 0.25)*(z+g(z,k,a))+g(z,k,a)**2/2
assert all(i+j<1798 or e(7,0.295,i)+e(2,37,j)+g(7,0.295,real(i)/1000)*g(2,37,real(j)/1000)<=26.155 for i in range(4001) for j in range(4001))
```

## Proof

Comments that start with `-->` or `/->` are Lean's own output: what is new in the first goal and its hypotheses before the next tactic, apart from very long entries. In them, … is a subterm that hasn't changed since that goal or hypothesis was last shown.

```lean
noncomputable section
open Numerics Filter Topology
abbrev X := Fin 7 → Space
abbrev Sm (f:X→ℝ) := ContDiff ℝ (⊤:ℕ∞) f
def ee (z k s:ℝ) := k*s/(1+k*s^2)*(z+g z k s)+g z k s^2/2
lemma cell (z k s:ℝ) (hz:0< z) (hk:0< k) (hs:0< s) : ∃i:ℕ,i<4001 ∧ (i<4000→s*1000< i+1) ∧ ee z k s≤ e z k i ∧ g z k s≤ g z k (i/1000) := by
 obtain ⟨i,a,b,c⟩ : ∃i:ℕ,i<4001 ∧ (i<4000→s*1000< i+1) ∧ (i:ℝ)/1000≤ s := by
  by_cases h:4≤ s
  --> h : 4 ≤ s
  · exact ⟨4000,by simp,by simp,by norm_num;/-> ⊢ 4 ≤ s -/ exact h⟩
  --> h : ¬4 ≤ s
  exact ⟨⌊s*1000⌋₊,(Nat.floor_lt (by positivity)).2 (by push_cast;linarith),fun _=>Nat.lt_floor_add_one _,by linarith [Nat.floor_le (show 0≤ s*1000 by positivity)]⟩
 refine ⟨i,a,b,?_,by simp only [g];(try push_cast);/-> ⊢ z / (1 + k * s ^ 2) ≤ z / (1 + k * (↑i / 1000) ^ 2) -/ gcongr⟩
 --> ⊢ ee z k s ≤ e z k i
 have h:k*s/(1+k*s^2)≤ if i<4000 then k*((i:ℝ)/1000+0.001)/(1+k*((i:ℝ)/1000)^2) else 0.25 := by
  split_ifs with h
  --> h : i < 4000  ⊢ k * s / (1 + k * s ^ 2) ≤ k * (↑i / 1000 + 1e-3) / (1 + k * (↑i / 1000) ^ 2)
  · gcongr;/-> ⊢ s ≤ ↑i / 1000 + 1e-3 -/ linarith [b h]
  --> h : ¬i < 4000  ⊢ k * s / (1 + k * s ^ 2) ≤ 0.25
  have :(4000:ℝ)≤ i := by exact_mod_cast not_lt.1 h
  have :4≤ s := by linarith
  rw [div_le_iff₀ (by positivity)];/-> ⊢ k * s ≤ 0.25 * (1 + k * s ^ 2) -/ nlinarith [mul_pos hk hs]
 simp only [ee,e,g];(try push_cast)
 --> ⊢ k * s / (1 + k * s ^ 2) * (z + z / (1 + k * s ^ 2)) + (z / (1 + k * s ^ 2)) ^ 2 / 2 ≤ (if i < 4000 then k * (↑i / 1000 + 1e-3) / (1 + k * (↑i / 1000) ^ 2) else 0.25) * (z + z / (1 + k * (↑i / 1000) ^ 2)) + (z / (1 + k * (↑i / 1000) ^ 2)) ^ 2 / 2
 exact add_le_add (mul_le_mul h (by gcongr) (by positivity) (by positivity)) (by gcongr)
lemma grid (F:Facts) (s t:ℝ) (hs:0< s) (ht:0< t) (h:1.8≤ s+t) : ee 7 0.295 s+ee 2 37 t+g 7 0.295 s*g 2 37 t≤26.155 := by
 obtain ⟨i,a,b,c,d⟩:=cell 7 0.295 s (by norm_num) (by norm_num) hs
 --> i : ℕ;  a : i < 4001;  b : i < 4000 → s * 1000 < ↑i + 1;  c : ee 7 0.295 s ≤ e 7 0.295 i
 --> d : g 7 0.295 s ≤ g 7 0.295 (↑i / 1000)
 obtain ⟨j,a',b',c',d'⟩:=cell 2 37 t (by norm_num) (by norm_num) ht
 --> j : ℕ;  a' : j < 4001;  b' : j < 4000 → t * 1000 < ↑j + 1;  c' : ee 2 37 t ≤ e 2 37 j
 --> d' : g 2 37 t ≤ g 2 37 (↑j / 1000)
 have m:=mul_le_mul d d' (by unfold g;positivity) (by unfold g;/-> ⊢ 0 ≤ 7 / (1 + 0.295 * (↑i / 1000) ^ 2) -/ positivity)
 --> m : g 7 0.295 s * g 2 37 t ≤ g 7 0.295 (↑i / 1000) * g 2 37 (↑j / 1000)
 rcases F.1 i (by simpa using a) j (by simpa using a') with q|q
 --> q : i + j < 1798
 · have :(i:ℝ)+j<1798 := by exact_mod_cast q
   linarith [b (by omega),b' (by omega)]
 --> q : e 7 0.295 i + e 2 37 j + g 7 0.295 (↑i / 1000) * g 2 37 (↑j / 1000) ≤ 26.155
 · linarith
def ss (ε:ℝ) (y:Space) := √(∑k,y k^2+ε)
lemma sp {ε:ℝ} (h:0<ε) (y) : 0< ss ε y := by unfold ss;positivity
lemma sq' {ε:ℝ} (h:0<ε) (y:Space) : ∑k,(y k/ss ε y)^2≤1 := by
 simp only [div_pow,←Finset.sum_div,ss]
 rw [Real.sq_sqrt (by positivity),div_le_one (by positivity)];linarith
lemma s0 (y) : ss 0 y=‖y‖ := by simp [ss,EuclideanSpace.norm_eq]
def w (ε z k:ℝ) (y:Space) (j:Fin 3) := g z k (ss ε y)*(y j/ss ε y)
def dd (z k s u:ℝ) := g z k s/s-u^2*(g z k s/s+2*z*k*s/(1+k*s^2)^2)
lemma wd {ε:ℝ} (h:0<ε) (z k:ℝ) (hk:0< k) (y j) : HasDerivAt (fun t:ℝ=>w ε z k (y+t•EuclideanSpace.single j 1) j) (dd z k (ss ε y) (y j/ss ε y)) 0 := by
 have p:=sp h y
 --> p : 0 < ss ε y
 have l (m):HasDerivAt (fun t:ℝ=>(y+t•EuclideanSpace.single j 1:Space) m) (if m=j then 1 else 0) 0 := by
  simpa using ((hasDerivAt_id' (0:ℝ)).mul_const (if m=j then (1:ℝ) else 0)).const_add (y m)
 have a:HasDerivAt (fun t:ℝ=>ss ε (y+t•EuclideanSpace.single j 1)) (y j/ss ε y) 0 := by
  refine (((HasDerivAt.fun_sum (u:=Finset.univ) fun m _=>(l m).fun_pow 2).add_const ε).sqrt (by positivity)).congr_deriv ?_
  --> ⊢ (∑ i, ↑2 * (y + 0 • EuclideanSpace.single j 1).ofLp i ^ (2 - 1) * if i = j then 1 else 0) / (2 * √(∑ i, (y + 0 • EuclideanSpace.single j 1).ofLp i ^ 2 + ε)) = y.ofLp j / ss ε y
  simp [ss];/-> ⊢ 2 * y.ofLp j / (2 * √(∑ x, y.ofLp x ^ 2 + ε)) = y.ofLp j / √(∑ x, y.ofLp x ^ 2 + ε) -/ ring
 simp only [w,dd,g];(try push_cast)
 --> ⊢ HasDerivAt (fun t => z / (1 + k * ss ε (y + t • EuclideanSpace.single j 1) ^ 2) * ((y + t • EuclideanSpace.single j 1).ofLp j / ss ε (y + t • EuclideanSpace.single j 1))) (z / (1 + k * ss ε y ^ 2) / ss ε y - (y.ofLp j / ss ε y) ^ 2 * (z / (1 + k * ss ε y ^ 2) / ss ε y + 2 * z * k * ss ε y / (1 + k * ss ε y ^ 2) ^ 2)) 0
 refine (((hasDerivAt_const (0:ℝ) z).fun_div (((a.fun_pow 2).const_mul k).const_add 1) (by positivity)).fun_mul ((l j).fun_div a (sp h _).ne')).congr_deriv ?_
 simp;field_simp;/-> ⊢ z * (-(k * 2 * ss ε y ^ 2 * y.ofLp j ^ 2) + (1 + k * ss ε y ^ 2) * (ss ε y ^ 2 - y.ofLp j ^ 2)) = z * (ss ε y ^ 2 * (1 + k * ss ε y ^ 2) - y.ofLp j ^ 2 * (1 + k * ss ε y ^ 2 + k * 2 * ss ε y ^ 2)) -/ ring
lemma ws {ε:ℝ} (h:0<ε) (z k:ℝ) (hk:0< k) (A i j) : Sm fun x=>w ε z k (x i-A) j := by
 have l (m):Sm fun x=>(x i-A) m := by unfold Sm;/-> ⊢ ContDiff ℝ ↑⊤ fun x => (x i - A).ofLp m -/ fun_prop
 have a:Sm fun x=>ss ε (x i-A) := ((ContDiff.sum fun m _=>(l m).pow 2).add contDiff_const).sqrt (fun x=>by positivity)
 exact (contDiff_const.div (contDiff_const.add (contDiff_const.mul (a.pow 2))) (fun x=>by positivity)).mul ((l j).div a fun x=>(sp h _).ne')
lemma dv {ε:ℝ} (h:0<ε) (z k:ℝ) (hz:0< z) (hk:0< k) (y) : 2*(z/ss ε y)-2*ee z k (ss ε y)+g z k (ss ε y)^2≤∑j,dd z k (ss ε y) (y j/ss ε y) := by
 have p:=sp h y
 --> p : 0 < ss ε y
 have q:=sq' h y
 --> q : ∑ k, (y.ofLp k / ss ε y) ^ 2 ≤ 1
 generalize ss ε y=s at *
 --> s : ℝ;  p : 0 < s;  q : ∑ k, (y.ofLp k / s) ^ 2 ≤ 1
 --> ⊢ 2 * (z / s) - 2 * ee z k s + g z k s ^ 2 ≤ ∑ j, dd z k s (y.ofLp j / s)
 have a:=mul_le_mul_of_nonneg_right q (show 0≤ g z k s/s+2*z*k*s/(1+k*s^2)^2 by unfold g;/-> ⊢ 0 ≤ z / (1 + k * s ^ 2) / s + 2 * z * k * s / (1 + k * s ^ 2) ^ 2 -/ positivity)
 --> a : (∑ k, (y.ofLp k / s) ^ 2) * (g z k s / s + 2 * z * k * s / (1 + k * s ^ 2) ^ 2) ≤ 1 * (g z k s / s + 2 * z * k * s / (1 + k * s ^ 2) ^ 2)
 have b:2*(z/s)-2*ee z k s+g z k s^2=2*(g z k s/s)-2*z*k*s/(1+k*s^2)^2 := by
  simp only [ee,g];(try push_cast);field_simp;/-> ⊢ 2 * (1 + s ^ 2 * k) ^ 2 - s * (2 * s * k * (1 + s ^ 2 * k + 1) + z) + z * s = 2 * (1 + s ^ 2 * k - s ^ 2 * k) -/ ring
 simp only [Fin.sum_univ_three,dd] at *;linarith
variable {f:X→ℝ}
lemma c2 (c:HasCompactSupport f):HasCompactSupport fun x=>f x^2 := by
 simp only [sq];/-> ⊢ HasCompactSupport fun x => f x * f x -/ exact c.mul_left
lemma i1 (s:Sm f) (c:HasCompactSupport f) {u:X→ℝ} (h:Continuous u) : Integrable fun x=>u x*f x^2 :=
 (h.mul (s.continuous.pow 2)).integrable_of_hasCompactSupport (c2 c).mul_left
lemma i0 (s:Sm f) (c:HasCompactSupport f) : Integrable fun x=>f x^2 := by simpa using i1 s c (continuous_const (y:=1))
lemma cd (s:Sm f) (v) : Continuous fun x=>fderiv ℝ f x v := (s.continuous_fderiv (by simp)).clm_apply continuous_const
lemma iz (s:Sm f) (c:HasCompactSupport f) (v) : Integrable (fun x=>fderiv ℝ f x v) ∧ ∫x,fderiv ℝ f x v=0 := by
 have a:Integrable (fun x=>fderiv ℝ f x v):=(cd s v).integrable_of_hasCompactSupport (c.fderiv_apply ℝ v)
 refine ⟨a,?_⟩
 --> ⊢ ∫ (x : X), (fderiv ℝ f x) v = 0
 simpa using integral_mul_fderiv_eq_neg_fderiv_mul_of_integrable (μ:=volume) (f:=fun _:X=>(1:ℝ)) (g:=f) (v:=v) (by simp) (by simpa using a) (by simpa using s.continuous.integrable_of_hasCompactSupport c) (by simp) (fun x _=>s.differentiable (by simp) x)
lemma ik (s:Sm f) (c:HasCompactSupport f) : Integrable (kinetic (fun _=>1) f) :=
 integrable_finset_sum _ fun _ _=>integrable_finset_sum _ fun _ _=>(((cd s _).pow 2).integrable_of_hasCompactSupport (c2 (c.fderiv_apply ℝ _))).div_const _
def A:Space:=!₂[0,0,-0.4]
def B:Space:=!₂[0,0,1.4]
lemma AB:‖A-B‖=1.8 := by
 rw [←s0,ss,Real.sqrt_eq_iff_mul_self_eq_of_pos (by norm_num)]
 simp [A,B,Fin.sum_univ_three];norm_num
def U (ε:ℝ) (x:X) := ∑i,(7/ss ε (x i-A)+2/ss ε (x i-B))
def rep (x:X) := ∑i,∑j∈Finset.Iio i,1/‖x i-x j‖
lemma Up (ε x):0≤U ε x := by unfold U ss;/-> ⊢ 0 ≤ ∑ i, (7 / √(∑ k, (x i - A).ofLp k ^ 2 + ε) + 2 / √(∑ k, (x i - B).ofLp k ^ 2 + ε)) -/ positivity
lemma rp (x):0≤ rep x := by unfold rep;/-> ⊢ 0 ≤ ∑ i, ∑ j < i, 1 / ‖x i - x j‖ -/ positivity
lemma en (f):states.energy f=∫x,kinetic (fun _=>1) f x+(rep x-U 0 x+70/9)*f x^2 := by
 have :nuclei=[(7,A),(2,B)]:=rfl
 norm_num [Particles.energy,states,Particles.restrict,molecule,this,coulomb,nuclearRepulsion,AB,rep,U,s0]
lemma reg (F:Facts) (s:Sm f) (c:HasCompactSupport f) {ε:ℝ} (h:0<ε) : ∃D:X→ℝ,Integrable D ∧ ∫x,D x=0 ∧ ∀x,(U ε x-183.085)*f x^2≤ kinetic (fun _=>1) f x+D x/2 := by
 let W (i j) (x:X):=w ε 7 0.295 (x i-A) j+w ε 2 37 (x i-B) j
 have S (i j):Sm fun x=>W i j x*f x^2 := ((ws h _ _ (by norm_num) A i j).add (ws h _ _ (by norm_num) B i j)).mul (s.pow 2)
 let v (i:Fin 7) (j:Fin 3):X:=Pi.single i (EuclideanSpace.single j 1)
 let D (i j x):=fderiv ℝ (fun x=>W i j x*f x^2) x (v i j)
 have I (i j):Integrable (D i j) ∧ ∫x,D i j x=0:=iz (S i j) (c2 c).mul_left _
 have J (i):=integrable_finset_sum Finset.univ fun j _=>(I i j).1
 --> J : ∀ (i : Fin 7), Integrable (fun a => ∑ i_1, D i i_1 a) volume
 refine ⟨fun x=>∑i,∑j,D i j x,integrable_finset_sum _ fun i _=>J i,?_,fun x=>?_⟩
 --> ⊢ ∫ (x : X), (fun x => ∑ i, ∑ j, D i j x) x = 0
 · rw [integral_finset_sum _ fun i _=>J i]
   --> ⊢ ∑ i, ∫ (a : X), ∑ i_1, D i i_1 a = 0
   refine Finset.sum_eq_zero fun i _=>?_
   --> i : Fin 7;  x✝ : i ∈ Finset.univ
   rw [integral_finset_sum _ fun j _=>(I i j).1];/-> ⊢ ∑ i_1, ∫ (a : X), D i i_1 a = 0 -/ exact Finset.sum_eq_zero fun j _=>(I i j).2
 --> x : X  ⊢ (U ε x - 183.085) * f x ^ 2 ≤ kinetic (fun x => 1) f x + (fun x => ∑ i, ∑ j, D i j x) x / 2
 have :U ε x-183.085=∑i,(7/ss ε (x i-A)+2/ss ε (x i-B)-26.155) := by norm_num [U]
 rw [this,kinetic,Finset.sum_mul,Finset.sum_div,←Finset.sum_add_distrib]
 --> ⊢ ∑ i, (7 / ss ε (x i - A) + 2 / ss ε (x i - B) - 26.155) * f x ^ 2 ≤ ∑ x_1, (∑ k, (fderiv ℝ f x) (Pi.single x_1 (EuclideanSpace.single k 1)) ^ 2 / (2 * 1) + (∑ j, D x_1 j x) / 2)
 refine Finset.sum_le_sum fun i _=>?_
 --> i : Fin 7;  x✝ : i ∈ Finset.univ
 --> ⊢ … ≤ ∑ k, (fderiv ℝ f x) (Pi.single i (EuclideanSpace.single k 1)) ^ 2 / (2 * 1) + (∑ j, D i j x) / 2
 have n (y):‖y‖≤ ss ε y := by rw [←s0];unfold ss;/-> ⊢ √(∑ k, y.ofLp k ^ 2 + 0) ≤ √(∑ k, y.ofLp k ^ 2 + ε) -/ gcongr
 have G:=grid F _ _ (sp h (x i-A)) (sp h (x i-B)) (by
  --> ⊢ 1.8 ≤ ss ε (x i - A) + ss ε (x i - B)
  have:=dist_triangle_left A B (x i)
  --> this : dist A B ≤ dist (x i) A + dist (x i) B
  simp only [dist_eq_norm,AB] at this;/-> this : 1.8 ≤ ‖x i - A‖ + ‖x i - B‖ -/ linarith [n (x i-A),n (x i-B)])
 --> G : ee 7 0.295 (ss ε (x i - A)) + ee 2 37 (ss ε (x i - B)) + g 7 0.295 (ss ε (x i - A)) * g 2 37 (ss ε (x i - B)) ≤ 26.155
 have da:=dv h 7 0.295 (by norm_num) (by norm_num) (x i-A)
 --> da : 2 * (7 / ss ε (x i - A)) - 2 * ee 7 0.295 (ss ε (x i - A)) + g 7 0.295 (ss ε (x i - A)) ^ 2 ≤ ∑ j, dd 7 0.295 (ss ε (x i - A)) ((x i - A).ofLp j / ss ε (x i - A))
 have db:=dv h 2 37 (by norm_num) (by norm_num) (x i-B)
 --> db : 2 * (2 / ss ε (x i - B)) - 2 * ee 2 37 (ss ε (x i - B)) + g 2 37 (ss ε (x i - B)) ^ 2 ≤ ∑ j, dd 2 37 (ss ε (x i - B)) ((x i - B).ofLp j / ss ε (x i - B))
 have cs (a b:ℝ) (u v:Fin 3→ℝ) (ha:0≤ a) (hb:0≤ b) (hu:∑j,u j^2≤1) (hv:∑j,v j^2≤1):∑j,(a*u j+b*v j)^2≤(a+b)^2 := by
  have p:=mul_le_mul_of_nonneg_left hu (show 0≤ a*(a+b) by positivity)
  --> p : a * (a + b) * ∑ j, u j ^ 2 ≤ a * (a + b) * 1
  have q:=mul_le_mul_of_nonneg_left hv (show 0≤ b*(a+b) by positivity)
  --> q : b * (a + b) * ∑ j, v j ^ 2 ≤ b * (a + b) * 1
  have r:0≤ a*b*∑j,(u j-v j)^2 := by positivity
  simp only [Fin.sum_univ_three] at p q r ⊢;/-> p : a * (a + b) * (u 0 ^ 2 + u 1 ^ 2 + u 2 ^ 2) ≤ a * (a + b) * 1;  q : b * (a + b) * (v 0 ^ 2 + v 1 ^ 2 + v 2 ^ 2) ≤ b * (a + b) * 1;  r : 0 ≤ a * b * ((u 0 - v 0) ^ 2 + (u 1 - v 1) ^ 2 + (u 2 - v 2) ^ 2)  ⊢ (a * u 0 + b * v 0) ^ 2 + (a * u 1 + b * v 1) ^ 2 + (a * u 2 + b * v 2) ^ 2 ≤ (a + b) ^ 2 -/ linarith only [p,q,r]
 have C:∑j,W i j x^2≤(g 7 0.295 (ss ε (x i-A))+g 2 37 (ss ε (x i-B)))^2:=cs _ _ _ _ (by unfold g;positivity) (by unfold g;positivity) (sq' h _) (sq' h _)
 let d (j):=dd 7 0.295 (ss ε (x i-A)) ((x i-A) j/ss ε (x i-A))+dd 2 37 (ss ε (x i-B)) ((x i-B) j/ss ε (x i-B))
 trans (∑j,(d j-W i j x^2)/2)*f x^2
 --> ⊢ (7 / ss ε (x i - A) + 2 / ss ε (x i - B) - 26.155) * f x ^ 2 ≤ (∑ j, (d j - W i j x ^ 2) / 2) * f x ^ 2
 · refine mul_le_mul_of_nonneg_right ?_ (sq_nonneg _)
   --> ⊢ 7 / ss ε (x i - A) + 2 / ss ε (x i - B) - 26.155 ≤ ∑ j, (d j - W i j x ^ 2) / 2
   simp only [←Finset.sum_div,Finset.sum_sub_distrib,d,Finset.sum_add_distrib];/-> ⊢ … ≤ (∑ x_1, dd 7 0.295 (ss ε (x i - A)) ((x i - A).ofLp x_1 / ss ε (x i - A)) + ∑ x_1, dd 2 37 (ss ε (x i - B)) ((x i - B).ofLp x_1 / ss ε (x i - B)) - ∑ x_1, W i x_1 x ^ 2) / 2 -/ linarith only [G,da,db,C]
 --> ⊢ (∑ j, (d j - W i j x ^ 2) / 2) * f x ^ 2 ≤ …
 rw [Finset.sum_mul,Finset.sum_div,←Finset.sum_add_distrib]
 --> ⊢ ∑ i_1, (d i_1 - W i i_1 x ^ 2) / 2 * f x ^ 2 ≤ ∑ x_1, ((fderiv ℝ f x) (Pi.single i (EuclideanSpace.single x_1 1)) ^ 2 / (2 * 1) + D i x_1 x / 2)
 refine Finset.sum_le_sum fun j _=>?_
 --> j : Fin 3;  x✝ : j ∈ Finset.univ
 --> ⊢ (d j - W i j x ^ 2) / 2 * f x ^ 2 ≤ (fderiv ℝ f x) (Pi.single i (EuclideanSpace.single j 1)) ^ 2 / (2 * 1) + D i j x / 2
 have a:HasDerivAt (fun t:ℝ=>W i j (x+t•v i j)) (d j) 0 := by
  simp only [W,v,Pi.add_apply,Pi.smul_apply,Pi.single_eq_same,add_sub_right_comm]
  --> ⊢ HasDerivAt (fun t => w ε 7 0.295 (x i - A + t • EuclideanSpace.single j 1) j + w ε 2 37 (x i - B + t • EuclideanSpace.single j 1) j) (d j) 0
  exact (wd h _ _ (by norm_num) _ _).add (wd h _ _ (by norm_num) _ _)
 have b:=HasDerivAt.unique (((S i j).differentiable (by simp) x).hasFDerivAt.hasLineDerivAt (v i j)) (a.fun_mul (HasDerivAt.fun_pow ((s.differentiable (by simp) x).hasFDerivAt.hasLineDerivAt (v i j)) 2))
 --> b : (fderiv ℝ (fun x => W i j x * f x ^ 2) x) (v i j) = d j * f (x + 0 • v i j) ^ 2 + W i j (x + 0 • v i j) * (↑2 * f (x + 0 • v i j) ^ (2 - 1) * (fderiv ℝ f x) (v i j))
 change _≤ fderiv ℝ f x (v i j)^2/_+_
 --> ⊢ (d j - W i j x ^ 2) / 2 * f x ^ 2 ≤ (fderiv ℝ f x) (v i j) ^ 2 / (2 * 1) + D i j x / 2
 simp only [D,b];norm_num
 --> ⊢ (d j - W i j x ^ 2) / 2 * f x ^ 2 ≤ (fderiv ℝ f x) (v i j) ^ 2 / 2 + (d j * f x ^ 2 + W i j x * (2 * f x * (fderiv ℝ f x) (v i j))) / 2
 linarith only [sq_nonneg (fderiv ℝ f x (v i j)+W i j x*f x)]
lemma low (F:Facts) (h:states.IsState f):-175.308≤ states.energy f := by
 obtain ⟨s,c,-,n⟩:=h
 --> s : ContDiff ℝ (↑⊤) f;  c : HasCompactSupport f;  n : ∫ (x : Fin 7 → Space), f x ^ 2 = 1
 rw [en]
 --> ⊢ -175.308 ≤ ∫ (x : Fin 7 → Space), kinetic (fun x => 1) f x + (rep x - U 0 x + 70 / 9) * f x ^ 2
 by_cases I:Integrable fun x=>kinetic (fun _=>1) f x+(rep x-U 0 x+70/9)*f x^2
 swap
 --> I : ¬Integrable (fun x => kinetic (fun x => 1) f x + (rep x - U 0 x + 70 / 9) * f x ^ 2) volume
 · rw [integral_undef I];/-> ⊢ -175.308 ≤ 0 -/ norm_num
 --> I : Integrable (fun x => kinetic (fun x => 1) f x + (rep x - U 0 x + 70 / 9) * f x ^ 2) volume
 have K:=ik s c
 --> K : Integrable (kinetic (fun x => 1) f) volume
 have N:=i0 s c
 --> N : Integrable (fun x => f x ^ 2) volume
 let V (x):=(rep x-U 0 x)*f x^2
 have J:Integrable V:=((I.sub K).sub (N.const_mul (70/9))).congr (.of_forall fun x=>by simp [V];/-> x : Fin 7 → Space  ⊢ (rep x - U 0 x + 70 / 9) * f x ^ 2 - 70 / 9 * f x ^ 2 = (rep x - U 0 x) * f x ^ 2 -/ ring)
 let M (ε x):=max (V x) (-U ε x*f x^2)
 have m (ε):AEStronglyMeasurable (M ε) volume := by
  have:=s.continuous
  --> this : Continuous f
  exact J.1.sup (Measurable.aestronglyMeasurable (by unfold U ss;/-> ⊢ Measurable fun x => (-∑ i, (7 / √(∑ k, (x i - A).ofLp k ^ 2 + ε) + 2 / √(∑ k, (x i - B).ofLp k ^ 2 + ε))) * f x ^ 2 -/ fun_prop))
 have b (ε x):‖M ε x‖≤‖V x‖ := by
  refine abs_le.2 ⟨(neg_abs_le _).trans (le_max_left _ _),max_le (le_abs_self _) ?_⟩
  --> ⊢ -U ε x * f x ^ 2 ≤ ‖V x‖
  nlinarith [Up ε x,sq_nonneg (f x),norm_nonneg (V x)]
 have z (a:Space):∀ᵐx:X,∀i,x i≠a:=ae_all_iff.2 fun i=>Measure.ae_eval_ne (fun _:Fin 7=>(volume:Measure Space)) i a
 have T:Tendsto (fun ε=>∫x,M ε x) (𝓝[>]0) (𝓝 (∫x,V x)) := by
  refine tendsto_integral_filter_of_dominated_convergence _ (.of_forall m) (.of_forall fun ε=>.of_forall (b ε)) J.norm ?_
  --> ⊢ ∀ᵐ (a : X), Tendsto (fun n => M n a) (𝓝[>] 0) (𝓝 (V a))
  filter_upwards [z A,z B] with x p q
  --> x : X;  p : ∀ (i : Fin 7), x i ≠ A;  q : ∀ (i : Fin 7), x i ≠ B
  --> ⊢ Tendsto (fun n => M n x) (𝓝[>] 0) (𝓝 (V x))
  have l (z:ℝ) (y a:Space) (h:y≠a):ContinuousAt (fun ε=>z/ss ε (y-a)) 0:=continuousAt_const.div (by unfold ss;fun_prop) (by simpa [s0,sub_eq_zero])
  have u:ContinuousAt (U · x) 0:=tendsto_finset_sum _ fun i _=>(l _ _ _ (p i)).add (l _ _ _ (q i))
  have t:ContinuousAt (M · x) 0:=continuousAt_const.max (u.neg.mul continuousAt_const)
  have :M 0 x=V x:=max_eq_left (by dsimp [V];/-> ⊢ -U 0 x * f x ^ 2 ≤ (rep x - U 0 x) * f x ^ 2 -/ nlinarith [rp x,sq_nonneg (f x)])
  rw [←this];/-> ⊢ Tendsto (fun n => M n x) (𝓝[>] 0) (𝓝 (M 0 x)) -/ exact t.tendsto.mono_left nhdsWithin_le_nhds
 have L:-183.085-(∫x,kinetic (fun _=>1) f x)≤∫x,V x := by
  refine ge_of_tendsto T (eventually_nhdsWithin_of_forall fun ε h=>?_)
  --> ε : ℝ;  h : ε ∈ Set.Ioi 0
  --> ⊢ -183.085 - ∫ (x : Fin 7 → Space), kinetic (fun x => 1) f x ≤ ∫ (x : X), M ε x
  obtain ⟨D,d,z,p⟩:=reg F s c (ε:=ε) h
  --> D : X → ℝ;  d : Integrable D volume;  z : ∫ (x : X), D x = 0
  --> p : ∀ (x : X), (U ε x - 183.085) * f x ^ 2 ≤ kinetic (fun x => 1) f x + D x / 2
  have j:=J.mono (m ε) (.of_forall (b ε))
  --> j : Integrable (M ε) volume
  have:=integral_mono (N.const_mul (-183.085)) ((K.add (d.div_const 2)).add j) (fun x=>by
   --> x : X  ⊢ -183.085 * f x ^ 2 ≤ ((kinetic (fun x => 1) f + fun x => D x / 2) + M ε) x
   have :-U ε x*f x^2≤M ε x:=le_max_right _ _
   simp only [Pi.add_apply];/-> ⊢ -183.085 * f x ^ 2 ≤ kinetic (fun x => 1) f x + D x / 2 + M ε x -/ linarith [p x])
  --> this : ∫ (x : X), -183.085 * f x ^ 2 ≤ ∫ (x : X), ((kinetic (fun x => 1) f + fun x => D x / 2) + M ε) x
  rw [integral_add' (K.add (d.div_const 2)) j,integral_add' K (d.div_const 2),integral_const_mul,integral_div,n,z] at this
  --> this : -183.085 * 1 ≤ (∫ (a : Fin 7 → Space), kinetic (fun x => 1) f a) + 0 / 2 + ∫ (a : Fin 7 → Space), M ε a
  linarith
 --> L : -183.085 - ∫ (x : Fin 7 → Space), kinetic (fun x => 1) f x ≤ ∫ (x : X), V x
 have q:=integral_add' (K.add J) (N.const_mul (70/9))
 --> q : ∫ (a : Fin 7 → Space), (kinetic (fun x => 1) f + V + fun x => 70 / 9 * f x ^ 2) a = (∫ (a : Fin 7 → Space), (kinetic (fun x => 1) f + V) a) + ∫ (a : Fin 7 → Space), 70 / 9 * f a ^ 2
 rw [integral_add' K J,integral_const_mul,n] at q
 --> q : … = ((∫ (a : Fin 7 → Space), kinetic (fun x => 1) f a) + ∫ (a : Fin 7 → Space), V a) + 70 / 9 * 1
 refine le_trans (by linarith) (q.symm.trans ?_).le
 --> ⊢ ∫ (a : Fin 7 → Space), (kinetic (fun x => 1) f + V + fun x => 70 / 9 * f x ^ 2) a = …
 congr 1;ext x;simp [V];/-> x : Fin 7 → Space  ⊢ kinetic (fun x => 1) f x + (rep x - U 0 x) * f x ^ 2 + 70 / 9 * f x ^ 2 = … -/ ring

def P (x:X):ℝ := let z (i):=x i 2; (z 0-z 1)*(z 0-z 2)*(z 1-z 2)*(z 0-z 3)*(z 1-z 3)*(z 2-z 3)*(z 0-z 4)*(z 1-z 4)*(z 2-z 4)*(z 3-z 4)*(z 5-z 6)
def Q (x:X):ℝ := ∏i,∏j,if i=j then 1 else (x i 2-x j 2)^2
def R (x:X):ℝ := ∑i,∑k,x i k^2
lemma Qp (x:X) (σ:Equiv.Perm (Fin 7)):Q (x∘σ)=Q x := Fintype.prod_equiv σ _ _ fun i=>Fintype.prod_equiv σ _ _ fun j=>by simp
lemma Rp (x:X) (σ:Equiv.Perm (Fin 7)):R (x∘σ)=R x := Fintype.sum_equiv σ _ _ fun _=>rfl
lemma Qs:Sm Q := contDiff_prod fun i _=>contDiff_prod fun j _=>by split_ifs <;> fun_prop
set_option maxHeartbeats 4000000 in
lemma al (H:ℝ→ℝ→ℝ):states.Allowed fun x=>P x*H (Q x) (R x) := by
 refine ⟨fun i j a b x=>?_,fun j a x=>?_,fun θ x=>?_,fun x=>?_⟩
 --> i j : Fin 7;  a : i ≠ j;  b : ↑i < 5 ↔ ↑j < 5;  x : Fin 7 → Space
 --> ⊢ (fun x => P x * H (Q x) (R x)) (x ∘ ⇑(Equiv.swap i j)) = -(fun x => P x * H (Q x) (R x)) x
 · simp only [Qp,Rp,←neg_mul];congr 1
   --> ⊢ P (x ∘ ⇑(Equiv.swap i j)) = -P x
   fin_cases i <;> fin_cases j <;> first | exact absurd rfl a | exact absurd b (by decide) | (simp only [P,Function.comp,Equiv.swap_apply_def,Fin.reduceFinMk,Fin.reduceEq,↓reduceIte];ring)
 --> j : Fin 7;  a : 5 ≤ ↑j;  x : Fin 7 → Space
 --> ⊢ (fun x => P x * H (Q x) (R x)) x = ∑ i with ↑i < 5, (fun x => P x * H (Q x) (R x)) (x ∘ ⇑(Equiv.swap i j))
 · simp only [Qp,Rp,←Finset.sum_mul];congr 1
   --> ⊢ P x = ∑ i with ↑i < 5, P (x ∘ ⇑(Equiv.swap i j))
   rw [Finset.sum_filter,Fin.sum_univ_seven]
   --> ⊢ P x = ((((((if ↑0 < 5 then P (x ∘ ⇑(Equiv.swap 0 j)) else 0) + if ↑1 < 5 then P (x ∘ ⇑(Equiv.swap 1 j)) else 0) + if ↑2 < 5 then P (x ∘ ⇑(Equiv.swap 2 j)) else 0) + if ↑3 < 5 then P (x ∘ ⇑(Equiv.swap 3 j)) else 0) + if ↑4 < 5 then P (x ∘ ⇑(Equiv.swap 4 j)) else 0) + if ↑5 < 5 then P (x ∘ ⇑(Equiv.swap 5 j)) else 0) + if ↑6 < 5 then P (x ∘ ⇑(Equiv.swap 6 j)) else 0
   obtain rfl|rfl:j=5∨j=6 := by omega
   --> ⊢ P x = ((((((if ↑0 < 5 then P (x ∘ ⇑(Equiv.swap 0 5)) else 0) + if ↑1 < 5 then P (x ∘ ⇑(Equiv.swap 1 5)) else 0) + if ↑2 < 5 then P (x ∘ ⇑(Equiv.swap 2 5)) else 0) + if ↑3 < 5 then P (x ∘ ⇑(Equiv.swap 3 5)) else 0) + if ↑4 < 5 then P (x ∘ ⇑(Equiv.swap 4 5)) else 0) + if ↑5 < 5 then P (x ∘ ⇑(Equiv.swap 5 5)) else 0) + if ↑6 < 5 then P (x ∘ ⇑(Equiv.swap 6 5)) else 0
   all_goals simp [P,Equiv.swap_apply_def];ring
 --> θ : ℝ;  x : Fin 7 → Space
 --> ⊢ (fun x => P x * H (Q x) (R x)) (rotateAboutZ θ ∘ x) + (fun x => P x * H (Q x) (R x)) (rotateAboutZ (-θ) ∘ x) = 2 * Real.cos (↑0 * θ) * (fun x => P x * H (Q x) (R x)) x
 · have r (t):R (rotateAboutZ t∘x)=R x := Finset.sum_congr rfl fun i _=>by
    --> t : ℝ;  i : Fin 7;  x✝ : i ∈ Finset.univ
    --> ⊢ ∑ k, ((rotateAboutZ t ∘ x) i).ofLp k ^ 2 = ∑ k, (x i).ofLp k ^ 2
    simp [rotateAboutZ,Fin.sum_univ_three];/-> ⊢ (Real.cos t * (x i).ofLp 0 - Real.sin t * (x i).ofLp 1) ^ 2 + (Real.sin t * (x i).ofLp 0 + Real.cos t * (x i).ofLp 1) ^ 2 = (x i).ofLp 0 ^ 2 + (x i).ofLp 1 ^ 2 -/ linear_combination (x i 0^2+x i 1^2)*Real.sin_sq_add_cos_sq t
   simp only [r]
   --> ⊢ P (rotateAboutZ θ ∘ x) * H (Q (rotateAboutZ θ ∘ x)) (R x) + P (rotateAboutZ (-θ) ∘ x) * H (Q (rotateAboutZ (-θ) ∘ x)) (R x) = 2 * Real.cos (↑0 * θ) * (P x * H (Q x) (R x))
   change P x*H (Q x) _+P x*H (Q x) _=_
   --> ⊢ P x * H (Q x) (R x) + P x * H (Q x) (R x) = 2 * Real.cos (↑0 * θ) * (P x * H (Q x) (R x))
   simp;/-> ⊢ P x * H (Q x) (R x) + P x * H (Q x) (R x) = 2 * (P x * H (Q x) (R x)) -/ ring
 --> x : Fin 7 → Space
 --> ⊢ (fun x => P x * H (Q x) (R x)) ((fun r => !₂[r.ofLp 0, -r.ofLp 1, r.ofLp 2]) ∘ x) = 1 * (fun x => P x * H (Q x) (R x)) x
 · simp [P,Q,R,Fin.sum_univ_three]
lemma als (h:states.Allowed f) (t:ℝ):states.Allowed fun x=>f (t•x) := by
 obtain ⟨a,b,c,d⟩:=h
 --> a : (molecule 7 5 nuclei).Allowed f;  b : PureSpin 5 f;  c : HasAxialMomentum 0 f
 --> d : HasSign (fun r => !₂[r.ofLp 0, -r.ofLp 1, r.ofLp 2]) 1 f
 refine ⟨fun i j p q x=>a i j p q (t•x),fun j p x=>b j p (t•x),fun θ x=>?_,fun x=>?_⟩
 --> θ : ℝ;  x : Fin 7 → Space
 --> ⊢ (fun x => f (t • x)) (rotateAboutZ θ ∘ x) + (fun x => f (t • x)) (rotateAboutZ (-θ) ∘ x) = 2 * Real.cos (↑0 * θ) * (fun x => f (t • x)) x
 · have r (θ):t•(rotateAboutZ θ∘x)=rotateAboutZ θ∘(t•x) := by
    ext i k;/-> i : Fin 7;  k : Fin 3  ⊢ ((t • rotateAboutZ θ ∘ x) i).ofLp k = ((rotateAboutZ θ ∘ (t • x)) i).ofLp k -/ fin_cases k <;> simp [rotateAboutZ] <;> ring
   simp only [r];/-> ⊢ f (rotateAboutZ θ ∘ (t • x)) + f (rotateAboutZ (-θ) ∘ (t • x)) = 2 * Real.cos (↑0 * θ) * f (t • x) -/ exact c _ _
 --> x : Fin 7 → Space
 --> ⊢ (fun x => f (t • x)) ((fun r => !₂[r.ofLp 0, -r.ofLp 1, r.ofLp 2]) ∘ x) = 1 * (fun x => f (t • x)) x
 · refine Eq.trans (congrArg f ?_) (d (t•x))
   --> ⊢ t • (fun r => !₂[r.ofLp 0, -r.ofLp 1, r.ofLp 2]) ∘ x = (fun r => !₂[r.ofLp 0, -r.ofLp 1, r.ofLp 2]) ∘ (t • x)
   ext i k;/-> i : Fin 7;  k : Fin 3  ⊢ ((t • …) i).ofLp k = ((… ∘ (t • x)) i).ofLp k -/ fin_cases k <;> simp
def pt (a:Fin 4):X:=fun i=>!₂[a.val,0,i.val]
def q0:=Q (pt 0)
lemma q1:2≤ q0 := by simp [q0,Q,pt,Fin.prod_univ_seven];norm_num
def ar (a:Fin 4) (q r:ℝ):ℝ:=1-(q-q0)^2-(r-(91+7*(a.val:ℝ)^2))^2
def φ (a) (x:X):=P x*expNegInvGlue (ar a (Q x) (R x))
lemma φs (a):Sm (φ a) := by
 have:ContDiff ℝ (⊤:ℕ∞) Q:=Qs
 exact ContDiff.mul (by unfold P;fun_prop) (expNegInvGlue.contDiff.comp (by unfold ar R;/-> ⊢ ContDiff ℝ ↑⊤ fun x => 1 - (Q x - q0) ^ 2 - (∑ i, ∑ k, (x i).ofLp k ^ 2 - (91 + 7 * ↑↑a ^ 2)) ^ 2 -/ fun_prop))
lemma su {a x} (h:φ a x≠0):1≤Q x ∧ 90+7*(a.val:ℝ)^2≤R x ∧ R x≤92+7*(a.val:ℝ)^2 := by
 have p:0< ar a (Q x) (R x):=not_le.1 fun k=>h (by simp [φ,expNegInvGlue.zero_of_nonpos k])
 have l (u v:ℝ) (h:0<1-u^2-v^2):-1≤ u ∧ -1≤ v ∧ v≤1 := by refine ⟨?_,?_,?_⟩ <;> nlinarith
 obtain ⟨a,b,c⟩:=l _ _ p
 --> h : φ a✝ x ≠ 0;  p : 0 < ar a✝ (Q x) (R x);  a : -1 ≤ Q x - q0;  b : -1 ≤ R x - (91 + 7 * ↑↑a✝ ^ 2)
 --> c : R x - (91 + 7 * ↑↑a✝ ^ 2) ≤ 1  ⊢ 1 ≤ Q x ∧ 90 + 7 * ↑↑a✝ ^ 2 ≤ R x ∧ R x ≤ 92 + 7 * ↑↑a✝ ^ 2
 refine ⟨?_,?_,?_⟩ <;> linarith [q1]
def K:Set X:=Metric.closedBall 0 20∩{x|1≤Q x}
lemma Kc:IsCompact K:=(isCompact_closedBall _ _).inter_right (isClosed_le continuous_const Qs.continuous)
lemma φK (a):tsupport (φ a)⊆K := by
 refine closure_minimal (fun x h=>⟨?_,(su h).1⟩) Kc.isClosed
 --> x : X;  h : x ∈ Function.support (φ a)  ⊢ x ∈ Metric.closedBall 0 20
 rw [mem_closedBall_zero_iff,pi_norm_le_iff_of_nonneg (by norm_num)]
 --> ⊢ ∀ (i : Fin 7), ‖x i‖ ≤ 20
 intro i
 --> i : Fin 7
 have :∑k,x i k^2≤R x:=Finset.single_le_sum (f:=fun i=>∑k,x i k^2) (fun _ _=>by positivity) (Finset.mem_univ i)
 have :(a.val:ℝ)^2≤9 := by fin_cases a <;> norm_num
 rw [←s0,ss,Real.sqrt_le_left (by norm_num)];/-> ⊢ ∑ k, (x i).ofLp k ^ 2 + 0 ≤ 20 ^ 2 -/ linarith [(su h).2.2]
lemma φ0 (a) {x} (h:x∉K):φ a x=0:=image_eq_zero_of_notMem_tsupport fun k=>h (φK a k)
lemma φi (a):Integrable fun x=>φ a x^2:=i0 (φs a) (.intro Kc fun _=>φ0 a)
lemma φp (a):0<∫x,φ a x^2 := by
 refine integral_pos_of_integrable_nonneg_nonzero (x:=pt a) ((φs a).continuous.pow 2) (φi a) (fun _=>sq_nonneg _) (pow_ne_zero _ (mul_ne_zero ?_ (expNegInvGlue.pos_of_pos ?_).ne'))
 --> ⊢ P (pt a) ≠ 0
 · simp [P,pt];/-> ⊢ (((((¬1 - 2 = 0 ∧ ¬1 - 3 = 0) ∧ ¬2 - 3 = 0) ∧ ¬1 - 4 = 0) ∧ ¬2 - 4 = 0) ∧ ¬3 - 4 = 0) ∧ ¬5 - 6 = 0 -/ norm_num
 --> ⊢ 0 < ar a (Q (pt a)) (R (pt a))
 have q:Q (pt a)=q0:=rfl
 have r:R (pt a)=91+7*(a.val:ℝ)^2 := by simp [R,pt,Fin.sum_univ_seven,Fin.sum_univ_three];/-> ⊢ ↑↑a ^ 2 + (↑↑a ^ 2 + 1) + (↑↑a ^ 2 + 2 ^ 2) + (↑↑a ^ 2 + 3 ^ 2) + (↑↑a ^ 2 + 4 ^ 2) + (↑↑a ^ 2 + 5 ^ 2) + (↑↑a ^ 2 + 6 ^ 2) = 91 + 7 * ↑↑a ^ 2 -/ ring
 simp [ar,q,r]
lemma dj (a b x) (h:a≠b):φ a x*φ b x=0 := by
 by_contra n
 --> n : ¬φ a x * φ b x = 0  ⊢ False
 obtain ⟨-,p,q⟩:=su (left_ne_zero_of_mul n)
 --> p : 90 + 7 * ↑↑a ^ 2 ≤ R x;  q : R x ≤ 92 + 7 * ↑↑a ^ 2
 obtain ⟨-,r,s⟩:=su (right_ne_zero_of_mul n)
 --> r : 90 + 7 * ↑↑b ^ 2 ≤ R x;  s : R x ≤ 92 + 7 * ↑↑b ^ 2
 have u:=p.trans s
 --> u : 90 + 7 * ↑↑a ^ 2 ≤ 92 + 7 * ↑↑b ^ 2
 have v:=r.trans q
 --> v : 90 + 7 * ↑↑b ^ 2 ≤ 92 + 7 * ↑↑a ^ 2
 norm_cast at u v
 --> u : 90 + 7 * ↑a ^ 2 ≤ 92 + 7 * ↑b ^ 2;  v : 90 + 7 * ↑b ^ 2 ≤ 92 + 7 * ↑a ^ 2
 clear p q r s n;revert a b;/-> ⊢ ∀ (a b : Fin 4), a ≠ b → 90 + 7 * ↑a ^ 2 ≤ 92 + 7 * ↑b ^ 2 → 90 + 7 * ↑b ^ 2 ≤ 92 + 7 * ↑a ^ 2 → False -/ decide
def Φ (c:Fin 4→ℝ) (x:X):=∑a,c a/√(∫y,φ a y^2)*φ a x
lemma Φs (c):Sm (Φ c):=ContDiff.sum fun a _=>contDiff_const.mul (φs a)
lemma Φ0 (c x) (h:x∉K):Φ c x=0 := by simp [Φ,φ0 _ h]
lemma Φn (c):∫x,Φ c x^2=∑a,c a^2 := by
 have l (d:Fin 4→ℝ) (x):(∑a,d a*φ a x)^2=∑a,d a^2*φ a x^2 := by
  rw [sq,Finset.sum_mul_sum];refine Finset.sum_congr rfl fun a _=>?_
  --> a : Fin 4;  x✝ : a ∈ Finset.univ  ⊢ ∑ j, d a * φ a x * (d j * φ j x) = d a ^ 2 * φ a x ^ 2
  rw [Fintype.sum_eq_single a fun b h=>by linear_combination d a*d b*dj b a x h];/-> ⊢ d a * φ a x * (d a * φ a x) = d a ^ 2 * φ a x ^ 2 -/ ring
 simp only [Φ,l]
 --> ⊢ ∫ (x : X), ∑ a, (c a / √(∫ (y : X), φ a y ^ 2)) ^ 2 * φ a x ^ 2 = ∑ a, c a ^ 2
 rw [integral_finset_sum _ fun a _=>(φi a).const_mul _]
 --> ⊢ ∑ i, ∫ (a : X), (c i / √(∫ (y : X), φ i y ^ 2)) ^ 2 * φ i a ^ 2 = ∑ a, c a ^ 2
 refine Finset.sum_congr rfl fun a _=>?_
 --> a : Fin 4;  x✝ : a ∈ Finset.univ
 --> ⊢ ∫ (a_1 : X), (c a / √(∫ (y : X), φ a y ^ 2)) ^ 2 * φ a a_1 ^ 2 = c a ^ 2
 rw [integral_const_mul,div_pow,Real.sq_sqrt (φp a).le,div_mul_cancel₀ _ (φp a).ne']
lemma Φd (c x v):fderiv ℝ (Φ c) x v=∑a,c a/√(∫y,φ a y^2)*fderiv ℝ (φ a) x v := by
 have :HasFDerivAt (Φ c) _ x:=HasFDerivAt.fun_sum fun a _=>((φs a).differentiable (by simp) x).hasFDerivAt.const_mul (c a/√(∫y,φ a y^2))
 --> this : HasFDerivAt (Φ c) (∑ i, (c i / √(∫ (y : X), φ i y ^ 2)) • fderiv ℝ (φ i) x) x
 simp [this.fderiv]
def E (c x):=kinetic (fun _=>1) (Φ c) x+rep x*Φ c x^2
lemma dom:∃D:X→ℝ,Integrable D ∧ ∀c:Fin 4→ℝ,∑a,c a^2=1→∀x,E c x≤D x := by
 obtain ⟨M,h⟩:=((isCompact_closedBall (0:Fin 4→ℝ) 1).prod Kc).exists_bound_of_continuousOn (f:=fun p=>E p.1 p.2) (by
  --> ⊢ ContinuousOn (fun p => E p.1 p.2) (Metric.closedBall 0 1 ×ˢ K)
  intro p h
  --> p : (Fin 4 → ℝ) × X;  h : p ∈ Metric.closedBall 0 1 ×ˢ K
  --> ⊢ ContinuousWithinAt (fun p => E p.1 p.2) (Metric.closedBall 0 1 ×ˢ K) p
  have r:ContinuousAt rep p.2 := by
   refine tendsto_finset_sum _ fun i _=>tendsto_finset_sum _ fun j l=>?_
   --> i : Fin 7;  x✝ : i ∈ Finset.univ;  j : Fin 7;  l : j ∈ Finset.Iio i
   --> ⊢ Tendsto (fun b => 1 / ‖b i - b j‖) (𝓝 p.2) (𝓝 (1 / ‖p.2 i - p.2 j‖))
   refine ContinuousAt.div (g:=fun x:X=>‖x i-x j‖) continuousAt_const (by fun_prop) fun z=>?_
   --> z : ‖p.2 i - p.2 j‖ = 0  ⊢ False
   have z:=sub_eq_zero.1 (norm_eq_zero.1 z)
   --> z : p.2 i = p.2 j
   have :Q p.2=0:=Finset.prod_eq_zero (Finset.mem_univ i) (Finset.prod_eq_zero (Finset.mem_univ j) (by simp [z,(Finset.mem_Iio.1 l).ne']))
   have :1≤Q p.2:=h.2.2
   linarith
  refine (ContinuousAt.add (Continuous.continuousAt ?_) (r.snd'.mul (Continuous.continuousAt ?_))).continuousWithinAt
  --> ⊢ Continuous fun p => kinetic (fun x => 1) (Φ p.1) p.2
  · simp only [kinetic,Φd]
    --> ⊢ Continuous fun p => ∑ x, ∑ x_1, (∑ a, p.1 a / √(∫ (y : X), φ a y ^ 2) * (fderiv ℝ (φ a) p.2) (Pi.single x (EuclideanSpace.single x_1 1))) ^ 2 / (2 * 1)
    exact continuous_finset_sum _ fun i _=>continuous_finset_sum _ fun j _=>((continuous_finset_sum _ fun a _=>Continuous.mul (by fun_prop) (cd (φs a) _).snd').pow 2).div_const _
  --> ⊢ Continuous fun p => Φ p.1 p.2 ^ 2
  · exact (continuous_finset_sum _ fun a _=>Continuous.mul (by fun_prop) (φs a).continuous.snd').pow 2)
 --> M : ℝ;  h : ∀ x ∈ Metric.closedBall 0 1 ×ˢ K, ‖E x.1 x.2‖ ≤ M
 refine ⟨K.indicator fun _=>M,(continuousOn_const.integrableOn_compact Kc).integrable_indicator Kc.measurableSet,fun c n x=>?_⟩
 --> c : Fin 4 → ℝ;  n : ∑ a, c a ^ 2 = 1;  x : Fin 7 → Space  ⊢ E c x ≤ K.indicator (fun x => M) x
 by_cases k:x∈K
 --> k : x ∈ K
 · rw [Set.indicator_of_mem k]
   --> ⊢ E c x ≤ M
   refine (le_abs_self _).trans (h (c,x) ⟨?_,k⟩)
   --> ⊢ (c, x).1 ∈ Metric.closedBall 0 1
   rw [mem_closedBall_zero_iff,pi_norm_le_iff_of_nonneg zero_le_one]
   --> ⊢ ∀ (i : Fin 4), ‖(c, x).1 i‖ ≤ 1
   exact fun a=>(sq_le_one_iff_abs_le_one _).1 ((Finset.single_le_sum (fun a _=>sq_nonneg (c a)) (Finset.mem_univ a)).trans n.le)
 --> k : x ∉ K
 have z (a):fderiv ℝ (φ a) x=0:=fderiv_of_notMem_tsupport ℝ fun h=>k (φK a h)
 simp [k,E,kinetic,Φd,z,Φ0]
lemma upp:∃ψ:Fin 4→X→ℝ,∀c:Fin 4→ℝ,∑a,c a^2=1→states.IsState (∑a,c a•ψ a) ∧ states.energy (∑a,c a•ψ a)≤7.778 := by
 obtain ⟨D,I,h⟩:=dom
 --> D : X → ℝ;  I : Integrable D volume
 --> h : ∀ (c : Fin 4 → ℝ), ∑ a, c a ^ 2 = 1 → ∀ (x : Fin 7 → Space), E c x ≤ D x
 obtain ⟨t,t0,t1,t2⟩:∃t:ℝ,0< t ∧ t≤1 ∧ t*(∫x,D x)≤0.0001 := by
  obtain ⟨t,a,b⟩:=exists_pos_mul_lt (show (0:ℝ)<0.0001 by norm_num) (|∫x,D x|+1)
  --> t : ℝ;  a : 0 < t;  b : (|∫ (x : X), D x| + 1) * t < 1e-4
  refine ⟨t,a,?_,?_⟩ <;> nlinarith [abs_nonneg (∫x,D x),le_abs_self (∫x,D x)]
 obtain ⟨N,sc⟩:∃N:ℝ,∀u:X→ℝ,∫x,N^2*u (t•x)=∫x,u x := by
  refine ⟨√(t^Module.finrank ℝ X),fun u=>?_⟩
  --> u : X → ℝ  ⊢ ∫ (x : X), √(t ^ Module.finrank ℝ X) ^ 2 * u (t • x) = ∫ (x : X), u x
  rw [integral_const_mul,Measure.integral_comp_smul_of_nonneg volume u t (hR:=t0.le),Real.sq_sqrt (by positivity),smul_eq_mul];/-> ⊢ t ^ Module.finrank ℝ X * ((t ^ Module.finrank ℝ X)⁻¹ * ∫ (x : X), u x) = ∫ (x : X), u x -/ field_simp
 refine ⟨fun a x=>N/√(∫y,φ a y^2)*φ a (t•x),fun c n=>?_⟩
 --> c : Fin 4 → ℝ;  n : ∑ a, c a ^ 2 = 1
 --> ⊢ states.IsState (∑ a, c a • (fun a x => N / √(∫ (y : X), φ a y ^ 2) * φ a (t • x)) a) ∧ states.energy (∑ a, c a • (fun a x => N / √(∫ (y : X), φ a y ^ 2) * φ a (t • x)) a) ≤ 7.778
 have :(∑a,c a•fun x:X=>N/√(∫y,φ a y^2)*φ a (t•x))=fun x=>N*Φ c (t•x) := by
  ext x;simp [Φ,Fin.sum_univ_four];/-> x : X  ⊢ c 0 * (N / √(∫ (y : X), φ 0 y ^ 2) * φ 0 (t • x)) + c 1 * (N / √(∫ (y : X), φ 1 y ^ 2) * φ 1 (t • x)) + c 2 * (N / √(∫ (y : X), φ 2 y ^ 2) * φ 2 (t • x)) + c 3 * (N / √(∫ (y : X), φ 3 y ^ 2) * φ 3 (t • x)) = N * (c 0 / √(∫ (y : X), φ 0 y ^ 2) * φ 0 (t • x) + c 1 / √(∫ (y : X), φ 1 y ^ 2) * φ 1 (t • x) + c 2 / √(∫ (y : X), φ 2 y ^ 2) * φ 2 (t • x) + c 3 / √(∫ (y : X), φ 3 y ^ 2) * φ 3 (t • x)) -/ ring
 rw [this]
 --> ⊢ (states.IsState fun x => N * Φ c (t • x)) ∧ (states.energy fun x => N * Φ c (t • x)) ≤ 7.778
 have C:HasCompactSupport (Φ c):=.intro Kc (Φ0 c)
 refine ⟨⟨contDiff_const.mul ((Φs c).comp (contDiff_const_smul t)),(C.comp_smul t0.ne').mul_left,als (f:=fun x=>N*Φ c x) ?_ t,?_⟩,?_⟩
 --> ⊢ states.Allowed fun x => N * Φ c x
 · convert al (fun q r=>N*∑a,c a/√(∫y,φ a y^2)*expNegInvGlue (ar a q r)) using 2
   --> x✝ : X
   --> ⊢ N * Φ c x✝ = P x✝ * (N * ∑ a, c a / √(∫ (y : X), φ a y ^ 2) * expNegInvGlue (ar a (Q x✝) (R x✝)))
   simp only [Φ,Finset.mul_sum];refine Finset.sum_congr rfl fun a _=>?_
   --> a : Fin 4;  x✝ : a ∈ Finset.univ
   --> ⊢ N * (c a / √(∫ (y : X), φ a y ^ 2) * φ a x✝¹) = P x✝¹ * (N * (c a / √(∫ (y : X), φ a y ^ 2) * expNegInvGlue (ar a (Q x✝¹) (R x✝¹))))
   rw [φ];/-> ⊢ N * (c a / √(∫ (y : X), φ a y ^ 2) * (P x✝¹ * …)) = P x✝¹ * (N * (c a / √(∫ (y : X), φ a y ^ 2) * expNegInvGlue (ar a (Q x✝¹) (R x✝¹)))) -/ ring
 --> ⊢ ∫ (x : Fin 7 → Space), (fun x => N * Φ c (t • x)) x ^ 2 = 1
 · simp only [mul_pow];/-> ⊢ ∫ (x : Fin 7 → Space), N ^ 2 * Φ c (t • x) ^ 2 = 1 -/ rw [sc fun x=>Φ c x^2,Φn,n]
 --> ⊢ (states.energy fun x => N * Φ c (t • x)) ≤ 7.778
 have k (x):kinetic (fun _=>1) (fun x=>N*Φ c (t•x)) x=N^2*t^2*kinetic (fun _=>1) (Φ c) (t•x) := by
  have d:HasFDerivAt (fun x=>N*Φ c (t•x)) _ x:=(((Φs c).differentiable (by simp) (t•x)).hasFDerivAt.comp x ((hasFDerivAt_id (𝕜:=ℝ) x).const_smul t)).const_mul N
  --> d : HasFDerivAt (fun x => N * Φ c (t • x)) (N • fderiv ℝ (Φ c) (t • x) ∘SL (t • ContinuousLinearMap.id ℝ (Fin 7 → Space))) x
  simp only [kinetic,d.fderiv,Finset.mul_sum]
  --> ⊢ ∑ x_1, ∑ x_2, (N • fderiv ℝ (Φ c) (t • x) ∘SL (t • ContinuousLinearMap.id ℝ (Fin 7 → Space))) (Pi.single x_1 (EuclideanSpace.single x_2 1)) ^ 2 / (2 * 1) = ∑ x_1, ∑ i, N ^ 2 * t ^ 2 * ((fderiv ℝ (Φ c) (t • x)) (Pi.single x_1 (EuclideanSpace.single i 1)) ^ 2 / (2 * 1))
  refine Finset.sum_congr rfl fun i _=>Finset.sum_congr rfl fun j _=>?_
  --> i : Fin 7;  x✝¹ : i ∈ Finset.univ;  j : Fin 3;  x✝ : j ∈ Finset.univ
  --> ⊢ … (Pi.single i (EuclideanSpace.single j 1)) ^ 2 / (2 * 1) = N ^ 2 * t ^ 2 * ((fderiv ℝ (Φ c) (t • x)) (Pi.single i (EuclideanSpace.single j 1)) ^ 2 / (2 * 1))
  simp;/-> ⊢ (N * (t * …)) ^ 2 / 2 = N ^ 2 * t ^ 2 * ((fderiv ℝ (Φ c) (t • x)) (Pi.single i (EuclideanSpace.single j 1)) ^ 2 / 2) -/ ring
 --> k : ∀ (x : Fin 7 → Space), kinetic (fun x => 1) (fun x => N * Φ c (t • x)) x = N ^ 2 * t ^ 2 * kinetic (fun x => 1) (Φ c) (t • x)
 have r (x):rep x=t*rep (t•x) := by
  simp only [rep,Finset.mul_sum,Pi.smul_apply,←smul_sub,norm_smul,Real.norm_of_nonneg t0.le,←mul_div_assoc,mul_div_mul_left _ _ t0.ne']
 have J:=(i0 (Φs c) C).const_mul (70/9)
 --> J : Integrable (fun x => 70 / 9 * Φ c x ^ 2) volume
 let u (x):=t*D x+70/9*Φ c x^2
 have L:Integrable u:=(I.const_mul t).add J
 have m (v:X→ℝ) (p:∀x,v x≤N^2*u (t•x)):∫x,v x≤7.778 := by
  by_cases i:Integrable v
  --> i : Integrable v volume
  · refine (integral_mono i ((L.comp_smul t0.ne').const_mul _) p).trans ?_
    --> ⊢ ∫ (x : X), N ^ 2 * u (t • x) ≤ 7.778
    rw [sc u,integral_add (I.const_mul t) J,integral_const_mul,integral_const_mul,Φn,n];/-> ⊢ t * ∫ (a : X), D a ∂volume + 70 / 9 * 1 ≤ 7.778 -/ linarith
  --> i : ¬Integrable v volume
  rw [integral_undef i];/-> ⊢ 0 ≤ 7.778 -/ norm_num
 rw [en];refine m _ fun x=>?_
 --> x : X
 --> ⊢ kinetic (fun x => 1) (fun x => N * Φ c (t • x)) x + (rep x - U 0 x + 70 / 9) * (N * Φ c (t • x)) ^ 2 ≤ N ^ 2 * u (t • x)
 rw [k,r x]
 --> ⊢ N ^ 2 * t ^ 2 * kinetic (fun x => 1) (Φ c) (t • x) + (t * rep (t • x) - U 0 x + 70 / 9) * (N * Φ c (t • x)) ^ 2 ≤ N ^ 2 * u (t • x)
 have a:=mul_le_mul_of_nonneg_left (h c n (t•x)) (show 0≤N^2*t by positivity)
 --> a : N ^ 2 * t * E c (t • x) ≤ N ^ 2 * t * D (t • x)
 have :=Up 0 x
 --> this : 0 ≤ U 0 x
 have :=sub_nonneg.2 t1
 --> this : 0 ≤ 1 - t
 have b:0≤N^2*(t*(1-t)*kinetic (fun _=>1) (Φ c) (t•x)+U 0 x*Φ c (t•x)^2) := by unfold kinetic;/-> ⊢ 0 ≤ N ^ 2 * (t * (1 - t) * ∑ i, ∑ k, (fderiv ℝ (Φ c) (t • x)) (Pi.single i (EuclideanSpace.single k 1)) ^ 2 / (2 * (fun x => 1) i) + U 0 x * Φ c (t • x) ^ 2) -/ positivity
 --> b : 0 ≤ N ^ 2 * (t * (1 - t) * kinetic (fun x => 1) (Φ c) (t • x) + U 0 x * Φ c (t • x) ^ 2)
 simp only [E,u] at a ⊢;/-> a : N ^ 2 * t * (kinetic (fun x => 1) (Φ c) (t • x) + rep (t • x) * Φ c (t • x) ^ 2) ≤ N ^ 2 * t * D (t • x)  ⊢ … ≤ N ^ 2 * (t * D (t • x) + 70 / 9 * Φ c (t • x) ^ 2) -/ linarith only [a,b]
theorem main : Facts → Claim (-175.308) ∧ ¬Claim (7.7781) := by
 intro F
 --> F : Facts
 have b:(-175.308:ℝ)∈lowerBounds {E|∃ψ:Fin 4→X→ℝ,∀c:Fin 4→ℝ,∑a,c a^2=1→states.IsState (∑a,c a•ψ a) ∧ states.energy (∑a,c a•ψ a)≤E} := by
  rintro E ⟨ψ,h⟩
  --> E : ℝ;  ψ : Fin 4 → X → ℝ
  --> h : ∀ (c : Fin 4 → ℝ), ∑ a, c a ^ 2 = 1 → states.IsState (∑ a, c a • ψ a) ∧ states.energy (∑ a, c a • ψ a) ≤ E
  --> ⊢ -175.308 ≤ E
  obtain ⟨a,b⟩:=h (fun _=>1/2) (by norm_num)
  --> a : states.IsState (∑ a, (1 / 2) • ψ a);  b : states.energy (∑ a, (1 / 2) • ψ a) ≤ E
  exact (low F a).trans b
 have :quantity≤7.778:=csInf_le ⟨_,b⟩ upp
 exact ⟨le_csInf ⟨_,upp⟩ b,by unfold Claim;/-> ⊢ ¬7.7781 ≤ quantity -/ linarith⟩
```
